# BeN₂H₃⁺: spin 7: bounds proved in Lean

## Problem

I want rigorous lower and upper bounds on the lowest energy, in hartree, of the cluster BeN₂H₃⁺, among states with a total spin of at least 7. The Hamiltonian is the nonrelativistic Coulomb one, with fixed point nuclei, and the energy includes their repulsion. The Lean file below gives their positions in bohr.

## Result

The exact value is between -180.0917 and -121.4325. The bounds differ by 33% of the size of the lower one.

## The claim in Lean 4

```lean
import Mathlib

open MeasureTheory

abbrev Space := EuclideanSpace ℝ (Fin 3)

/-- `N` quantum particles: their masses, their potential energy, and a condition on their wave function. -/
structure Particles (N : ℕ) where
  mass : Fin N → ℝ
  potential : (Fin N → Space) → ℝ
  Allowed : ((Fin N → Space) → ℝ) → Prop

def Particles.IsState {N : ℕ} (S : Particles N) (ψ : (Fin N → Space) → ℝ) : Prop :=
  ContDiff ℝ (⊤ : ℕ∞) ψ ∧ HasCompactSupport ψ ∧ S.Allowed ψ ∧ ∫ x, ψ x ^ 2 = 1

noncomputable def kinetic {N : ℕ} (mass : Fin N → ℝ) (ψ : (Fin N → Space) → ℝ)
    (x : Fin N → Space) : ℝ :=
  ∑ i, ∑ k, fderiv ℝ ψ x (Pi.single i (EuclideanSpace.single k 1)) ^ 2 / (2 * mass i)

noncomputable def Particles.energy {N : ℕ} (S : Particles N) (ψ : (Fin N → Space) → ℝ) : ℝ :=
  ∫ x, (kinetic S.mass ψ x + S.potential x * ψ x ^ 2)

noncomputable def Particles.groundEnergy {N : ℕ} (S : Particles N) : ℝ :=
  sInf (S.energy '' {ψ | S.IsState ψ})

/-- The Pauli principle for electrons, of which the first `up` have spin up and the rest spin down. -/
def Pauli {N : ℕ} (up : ℕ) (ψ : (Fin N → Space) → ℝ) : Prop :=
  ∀ i j : Fin N, i ≠ j → (i.val < up ↔ j.val < up) → ∀ x, ψ (x ∘ Equiv.swap i j) = -ψ x

/-- The Coulomb energy of electrons at `x`, among nuclei given as (charge, position). -/
noncomputable def coulomb {N : ℕ} (nuclei : List (ℝ × Space)) (x : Fin N → Space) : ℝ :=
  ∑ i, ((∑ j ∈ Finset.Iio i, 1 / ‖x i - x j‖) - (nuclei.map fun n => n.1 / ‖x i - n.2‖).sum)

/-- The Coulomb repulsion of the nuclei, with each pair counted once. -/
noncomputable def nuclearRepulsion : List (ℝ × Space) → ℝ
  | [] => 0
  | n :: rest => (rest.map fun m => n.1 * m.1 / ‖n.2 - m.2‖).sum + nuclearRepulsion rest

/-- `N` electrons, `up` of them with spin up, among fixed nuclei. -/
noncomputable def molecule (N up : ℕ) (nuclei : List (ℝ × Space)) : Particles N where
  mass _ := 1
  potential x := coulomb nuclei x + nuclearRepulsion nuclei
  Allowed := Pauli up

/-- The same particles, with a further condition on their wave function. -/
def Particles.restrict {N : ℕ} (S : Particles N) (P : ((Fin N → Space) → ℝ) → Prop) : Particles N :=
  { S with Allowed := fun ψ => S.Allowed ψ ∧ P ψ }

/-- The same particles, with `V` added to their potential energy. -/
def Particles.perturb {N : ℕ} (S : Particles N) (V : (Fin N → Space) → ℝ) : Particles N :=
  { S with potential := fun x => S.potential x + V x }

/-- The energy levels, by the min-max principle. They are counted from 0, with multiplicity. -/
noncomputable def Particles.level {N : ℕ} (S : Particles N) (k : ℕ) : ℝ :=
  sInf {E | ∃ ψ : Fin (k + 1) → (Fin N → Space) → ℝ, ∀ c : Fin (k + 1) → ℝ, ∑ a, c a ^ 2 = 1 →
    S.IsState (∑ a, c a • ψ a) ∧ S.energy (∑ a, c a • ψ a) ≤ E}

noncomputable def mean {N : ℕ} (f ψ : (Fin N → Space) → ℝ) : ℝ :=
  ∫ x, f x * ψ x ^ 2

/-- The value of `A` in the ground state, or its least value if there are several: the lower limit of
`A ψ` as the energy of `ψ` tends to the lowest. -/
noncomputable def Particles.groundValue {N : ℕ} (S : Particles N) (A : ((Fin N → Space) → ℝ) → ℝ) : ℝ :=
  sSup {a | ∃ ε > 0, ∀ ψ, S.IsState ψ → S.energy ψ ≤ S.groundEnergy + ε → a ≤ A ψ}

noncomputable def nuclei : List (ℝ × Space) :=
  [(7, !₂[0.004, 0.644, 0.171]), (7, !₂[-0.001, -0.262, -1.933]), (4, !₂[0.003, -0.165, 3.152]),
   (1, !₂[-0.02, -0.739, 5.548]), (1, !₂[-0.018, 0.919, -3.506]), (1, !₂[0.007, -2.195, -2.317])]

noncomputable def quantity : ℝ :=
  (molecule 20 17 nuclei).groundEnergy

def Claim (bound : ℝ) : Prop :=
  bound ≤ quantity
```

## Numerical facts

These assertions were checked in ball arithmetic. The proof assumes them, as the proposition `Facts` about exact real numbers, with their definitions in the namespace `Numerics`. A body of `...` stands for an array in the certificate.

```python
# Left out here: 77 repetitive lines, which define qm_gauss_derivative, qm_gauss_coefficient, qm_boys_down, qm_hermite_coulomb, qm_expansion, qm_product, qm_overlap, qm_slopes, qm_triple, nZ, nX, aa and more.

def od(i: Nat) -> Nat:
    return 5 if i==0 else 4 if i==1 else 3 if i==2 else 2 if i==3 else 1 if i==4 else 0 if i==5 else 0
def oX(i: Nat,k: Nat) -> Real:
    return nX(od(i),k)
@table(6)
def LL(i: Nat) -> Real:
    return zz(i)**2/2 if sh(i)==0 else zz(i)**2/8
def FF(i: Nat) -> Real:
    return 0 if sh(i)==0 else 3*zz(i)**2/8
def cc(i: Nat,r: Real) -> Real:
    return (1/((exp(aa(i)*r**2)+exp(-(aa(i)*r**2)))/2))**2
def ds(x: Real,y: Real,z: Real) -> Real:
    return sqrt(x**2+y**2+z**2)
def term(b: Nat,p: Real,q: Real,l: Real,u: Real) -> Real:
    n=p*zz(b)-nZ(od(b))
    return (n/u if 0<=n else n/l)-q*(LL(b)+2*aa(b)**2*u**2)
def sf(m: Real,r: Real) -> Real:
    return erf(m*r)/r if 0<r else 2*m/sqrt(pi)*boys(0,m**2*r**2)
def mix(b: Nat,c: Real,d: Real,u: Real,B: Real) -> Real:
    t=zz(b)/u-LL(b)-2*aa(b)**2*u**2-B
    return B+min(c*t,d*t)
def leaf(x: Real,y: Real,z: Real,h: Real) -> Nat:
    @table(6)
    def r(b: Nat) -> Real:
        return ds(x-oX(b,0),y-oX(b,1),z-oX(b,2))
    @table(6)
    def cl(b: Nat) -> Real:
        return cc(b,r(b)+h)
    @table(6)
    def cu(b: Nat) -> Real:
        return cc(b,max(0,r(b)-h))
    def p(b: Nat) -> Real:
        return cl(b)*prod(1-cu(j) if b<j else 1 for j in range(6))
    def q(b: Nat) -> Real:
        return cu(b)*prod(1-cl(j) if b<j else 1 for j in range(6))
    w=exp(wc(24)+sum(wc(6*k+b)/(1+r(b)**2*4**k/16) for k in range(4) for b in range(6)))
    return (1 if ee()<=max(sum(term(b,p(b),q(b),max(0,r(b)-h),r(b)+h) for b in range(6)),(mix(5,cl(5),cu(5),r(5)+h,mix(4,cl(4),cu(4),r(4)+h,mix(3,cl(3),cu(3),r(3)+h,mix(2,cl(2),cu(2),r(2)+h,mix(1,cl(1),cu(1),r(1)+h,mix(0,cl(0),cu(0),r(0)+h,0))))))-sum(nZ(od(b))/max(0,r(b)-h) for b in range(6))) if sum(0 if h<r(b) else 1 for b in range(6))==0 else sum(term(b,p(b),q(b),max(0,r(b)-h),r(b)+h) for b in range(6)))+(sum(cq(a)*(sf(1/sqrt(w+cv(a)),ds(x-cp(a,0),y-cp(a,1),z-cp(a,2))+h)) for a in range(44))-1/sqrt(2*pi*w)) else 0) if sum(0 if h<r(b) or 0<=p(b)*zz(b)-nZ(od(b)) else 1 for b in range(6))==0 else 0
def tree(d: Nat,x: Real,y: Real,z: Real,h: Real) -> Nat:
    return 0 if d==0 else 1 if 0<leaf(x+h/2,y+h/2,z+h/2,0.8661*h) else prod(tree(d-1,x+i*(h/2),y+j*(h/2),z+k*(h/2),h/2) for i in range(2) for j in range(2) for k in range(2))
assert all(0.05<aa(b) and 0<zz(b) and 0<=nZ(od(b)) and nZ(od(b))<8 and LL(b)<8 and ds(oX(b,0),oX(b,1),oX(b,2))<10 for b in range(6))
assert all(0<cq(a) and 0<cv(a) for a in range(44))
assert ee() < -1.5
assert all(0<tree(20,-50+i*real(1),-50+j*real(1),-50+k*real(1),1) for k in range(100) for j in range(100) for i in range(100))
JJ=sum(cq(a)*(2*(1/sqrt(cv(a)+cv(b)))/sqrt(pi)*boys(0,(1/sqrt(cv(a)+cv(b)))**2*((cp(a,0)-cp(b,0))**2+(cp(a,1)-cp(b,1))**2+(cp(a,2)-cp(b,2))**2)))*cq(b) for a in range(44) for b in range(44))/2
low=rep+20*ee()-JJ-2*sum(FF(b) for b in range(6))

def ga(i: Nat) -> Real: ...
def gp(i: Nat,k: Nat) -> Real: ...
def gc(i: Nat,k: Nat) -> Real: ...
@table(85,85,3)
def gE(i: Nat,j: Nat,k: Nat) -> Real:
    return qm_product(ga(i),gp(i,k),0,ga(j),gp(j,k),0,0)
@table(85,85,3)
def gP(i: Nat,j: Nat,k: Nat) -> Real:
    return (ga(i)*gp(i,k)+ga(j)*gp(j,k))/(ga(i)+ga(j))
def gO(i: Nat,j: Nat,k: Nat) -> Real:
    return qm_overlap(ga(i),gp(i,k),0,ga(j),gp(j,k),0)
@table(85,85)
def gS(i: Nat,j: Nat) -> Real:
    return gO(i,j,0)*gO(i,j,1)*gO(i,j,2)
def gT(i: Nat,j: Nat,k: Nat) -> Real:
    return prod(qm_slopes(ga(i),gp(i,l),0,ga(j),gp(j,l),0) if l==k else gO(i,j,l) for l in range(3))
def gV(i: Nat,j: Nat,a: Nat) -> Real:
    return 2*pi/(ga(i)+ga(j))*(gE(i,j,0)*(gE(i,j,1)*(gE(i,j,2)*boys(0,(ga(i)+ga(j))*((gP(i,j,0)-nX(a,0))**2+(gP(i,j,1)-nX(a,1))**2+(gP(i,j,2)-nX(a,2))**2)))))
def gG(i: Nat,j: Nat,k: Nat,l: Nat) -> Real:
    p=ga(i)+ga(j)
    q=ga(k)+ga(l)
    return 2*pi**2*sqrt(pi/(p+q))/(p*q)*(gE(i,j,0)*(gE(i,j,1)*(gE(i,j,2)*(gE(k,l,0)*(gE(k,l,1)*(gE(k,l,2)*boys(0,p*q/(p+q)*((gP(i,j,0)-gP(k,l,0))**2+(gP(i,j,1)-gP(k,l,1))**2+(gP(i,j,2)-gP(k,l,2))**2))))))))
@table(18,17,17)
def gM(s: Nat,i: Nat,j: Nat) -> Real:
    return sum(gc(s+j,p)*sum(gS(p,q)*gc(s+i,q) for q in range(85)) for p in range(85))
@table(17,17)
def Wa(i: Nat,j: Nat) -> Real:
    return gM(0,i,j)-sum(Wa(k,j)*Wa(k,i)/Wa(k,k) for k in range(i))
@table(17,85)
def Ua(i: Nat,p: Nat) -> Real:
    return (gc(0+i,p)-sum(Wa(k,i)/sqrt(Wa(k,k))*Ua(k,p) for k in range(i)))/sqrt(Wa(i,i))
@table(85,85)
def Da(p: Nat,q: Nat) -> Real:
    return sum(Ua(i,p)*Ua(i,q) for i in range(17))
assert all(0<Wa(i,i) for i in range(17))
@table(3,3)
def Wb(i: Nat,j: Nat) -> Real:
    return gM(17,i,j)-sum(Wb(k,j)*Wb(k,i)/Wb(k,k) for k in range(i))
@table(3,85)
def Ub(i: Nat,p: Nat) -> Real:
    return (gc(17+i,p)-sum(Wb(k,i)/sqrt(Wb(k,k))*Ub(k,p) for k in range(i)))/sqrt(Wb(i,i))
@table(85,85)
def Db(p: Nat,q: Nat) -> Real:
    return sum(Ub(i,p)*Ub(i,q) for i in range(3))
assert all(0<Wb(i,i) for i in range(3))
assert all(0<ga(i) for i in range(85))
upp=rep+sum((Da(p,q)+Db(p,q))*(sum(gT(p,q,k) for k in range(3))/2-sum(nZ(a)*gV(p,q,a) for a in range(6))) for p in range(85) for q in range(85))+sum(((Da(p,q)+Db(p,q))*(Da(r,s)+Db(r,s))-Da(p,s)*Da(q,r)-Db(p,s)*Db(q,r))*gG(p,q,r,s) for p in range(85) for q in range(85) for r in range(85) for s in range(85))/2

assert -180.0917<=show(low)
assert show(upp)< -121.4325
```

The certificate's arrays, by value or by size: aa: 6; wc: 25; cq: 44; cv: 44; cp: 44 × 3; zz = [1.1338850603122954, 1.1301435251090506, 1.1249217466334622, 4.008080089857261, 7.0410996008086535, 7.0014]; LL = [0.6428477649997089, 0.6386122936729556, 0.6327245680244397, 2.0080883508387735, 6.197135548563473, 6.127450345000001]; sh = [0, 0, 0, 1, 1, 1]; ee = -2.1997806432731424; ga: 85; gp: 85 × 3; gc: 40 × 85.

The calls to `show` printed:

```text
[-180.0915761681594056409228 +/- 2.38e-15]
[-121.4326093124120616306705 +/- 3.12e-5]
```

## Proof

Comments that start with `-->` or `/->` are Lean's own output: what is new in the first goal and its hypotheses before the next tactic, apart from very long entries. In them, … is a subterm that hasn't changed since that goal or hypothesis was last shown.

```lean
-- Left out here: 1299 repetitive declarations (Config, unit, unitOf, …, admits_confined).
section
open QM Numerics
noncomputable def pt (X:ℕ→ℕ→ℝ) (a:ℕ) : Space := !₂[X a 0,X a 1,X a 2]
lemma nuc_eq : nuclei=nucleiOf 6 nZ nX := rfl
lemma rep_eq : nuclearRepulsion nuclei=rep := by rw [nuc_eq,nuclearRepulsion_nucleiOf];rfl
end

-- Module L
def L.Facts : Prop :=
  (∀ «b» : ℕ, «b» < (6 : ℕ) → (((0.05 : ℝ) < (Numerics.«aa» «b»)) ∧ (((0 : ℝ) < (Numerics.«zz» «b»)) ∧ (((0 : ℝ) ≤ (Numerics.«nZ» (Numerics.«od» «b»))) ∧ (((Numerics.«nZ» (Numerics.«od» «b»)) < (8 : ℝ)) ∧ (((Numerics.«LL» «b») < (8 : ℝ)) ∧ ((Numerics.«ds» (Numerics.«oX» «b» (0 : ℕ)) (Numerics.«oX» «b» (1 : ℕ)) (Numerics.«oX» «b» (2 : ℕ))) < (10 : ℝ)))))))) ∧
  (∀ «a» : ℕ, «a» < (44 : ℕ) → (((0 : ℝ) < (Numerics.«cq» «a»)) ∧ ((0 : ℝ) < (Numerics.«cv» «a»)))) ∧
  ((Numerics.«ee») < (-(1.5 : ℝ))) ∧
  (∀ «k» : ℕ, «k» < (100 : ℕ) → (∀ «j» : ℕ, «j» < (100 : ℕ) → (∀ «i» : ℕ, «i» < (100 : ℕ) → ((0 : ℕ) < (Numerics.«tree» (20 : ℕ) ((-(50 : ℝ)) + ((Nat.cast «i» : ℝ) * ((1 : ℝ)))) ((-(50 : ℝ)) + ((Nat.cast «j» : ℝ) * ((1 : ℝ)))) ((-(50 : ℝ)) + ((Nat.cast «k» : ℝ) * ((1 : ℝ)))) (1 : ℝ)))))) ∧
  True
section
open QM Numerics Finset
noncomputable section
def rr (b:ℕ) (x:Space):=‖x-pt oX b‖
def ch (b:ℕ) (x:Space):=(Real.cosh (aa b*‖x-pt oX b‖^2))⁻¹
def th (b:ℕ) (x:Space):=Real.sinh (aa b*‖x-pt oX b‖^2)*ch b x
@[fun_prop] lemma nsq (c:Space):ContDiff ℝ (⊤:ℕ∞) fun x:Space=>‖x-c‖^2:=(contDiff_id.sub contDiff_const).norm_sq ℝ
@[fun_prop] lemma chs (b):ContDiff ℝ (⊤:ℕ∞) (ch b):=(contDiff_const.mul (nsq _)).cosh.inv fun _=>(Real.cosh_pos _).ne'
@[fun_prop] lemma ths (b):ContDiff ℝ (⊤:ℕ∞) (th b):=(contDiff_const.mul (nsq _)).sinh.mul (chs b)
lemma cth (b x):th b x^2=1-ch b x^2:=by
 unfold th ch;rw [mul_pow,Real.sinh_sq];have:=Real.cosh_pos (aa b*‖x-pt oX b‖^2);/-> this : 0 < Real.cosh (aa b * ‖x - pt oX b‖ ^ 2)  ⊢ (Real.cosh (aa b * ‖x - pt oX b‖ ^ 2) ^ 2 - 1) * (Real.cosh (aa b * ‖x - pt oX b‖ ^ 2))⁻¹ ^ 2 = 1 - (Real.cosh (aa b * ‖x - pt oX b‖ ^ 2))⁻¹ ^ 2 -/ field_simp
lemma ch1 (b x):ch b x^2≤1:=by nlinarith [cth b x]
lemma th1 (b x):th b x^2≤1:=by nlinarith [cth b x]
@[fun_prop] lemma chw (b):Slow (ch b):=.of_bounded (chs b).continuous.measurable 1 fun x=>by simpa using ch1 b x
@[fun_prop] lemma thw (b):Slow (th b):=.of_bounded (ths b).continuous.measurable 1 fun x=>by simpa using th1 b x
lemma cce (b x):cc b (rr b x)=ch b x^2:=by simp only [cc,ch,rr,Real.cosh_eq,one_div]
lemma imsp (b x) {u} (hu:Test u):gradSq (fun y=>ch b y*u y) x+gradSq (fun y=>th b y*u y) x=gradSq u x+4*aa b^2*rr b x^2*ch b x^2*u x^2:=by
 have d0:=(nsq (pt oX b)).differentiable (by simp) x
 --> d0 : DifferentiableAt ℝ (fun x => ‖x - pt oX b‖ ^ 2) x
 have d1:=(chs b).differentiable (by simp) x
 --> d1 : DifferentiableAt ℝ (ch b) x
 have d2:=(ths b).differentiable (by simp) x
 --> d2 : DifferentiableAt ℝ (th b) x
 have d3:=hu.smooth.differentiable (by simp) x
 --> d3 : DifferentiableAt ℝ u x
 have n:=(Real.cosh_pos (aa b*‖x-pt oX b‖^2)).ne'
 --> n : Real.cosh (aa b * ‖x - pt oX b‖ ^ 2) ≠ 0
 have D:=(Real.hasDerivAt_cosh _).inv n
 --> D : HasDerivAt Real.cosh⁻¹ (-Real.sinh (aa b * ‖x - pt oX b‖ ^ 2) / Real.cosh (aa b * ‖x - pt oX b‖ ^ 2) ^ 2) (aa b * ‖x - pt oX b‖ ^ 2)
 have e k:pd (unit k) (fun y=>aa b*‖y-pt oX b‖^2) x=aa b*(2*(x k-pt oX b k)):=by
  rw [pd_mul (by fun_prop) d0,pd_norm_sq];/-> ⊢ pd (unit k) (fun y => aa b) x * ‖x - pt oX b‖ ^ 2 + … = aa b * (2 * (x.ofLp k - (pt oX b).ofLp k)) -/ simp [pd]
 have a k:pd (unit k) (ch b) x= -th b x*ch b x*(aa b*(2*(x k-pt oX b k))):=by
  refine (pd_comp (f:=fun y=>aa b*‖y-pt oX b‖^2) D (d0.const_mul _)).trans ?_
  --> ⊢ -Real.sinh (aa b * ‖x - pt oX b‖ ^ 2) / Real.cosh (aa b * ‖x - pt oX b‖ ^ 2) ^ 2 * pd (unit k) (fun y => aa b * ‖y - pt oX b‖ ^ 2) x = …
  rw [e];unfold th ch;/-> ⊢ … * … = -(Real.sinh (aa b * ‖x - pt oX b‖ ^ 2) * (Real.cosh (aa b * ‖x - pt oX b‖ ^ 2))⁻¹) * (Real.cosh (aa b * ‖x - pt oX b‖ ^ 2))⁻¹ * (aa b * (2 * (x.ofLp k - (pt oX b).ofLp k))) -/ ring
 have c k:pd (unit k) (th b) x=ch b x^2*(aa b*(2*(x k-pt oX b k))):=by
  refine (pd_comp (f:=fun y=>aa b*‖y-pt oX b‖^2) ((Real.hasDerivAt_sinh _).mul D) (d0.const_mul _)).trans ?_
  --> ⊢ (Real.cosh (aa b * ‖x - pt oX b‖ ^ 2) * Real.cosh⁻¹ (aa b * ‖x - pt oX b‖ ^ 2) + Real.sinh (aa b * ‖x - pt oX b‖ ^ 2) * (-Real.sinh (aa b * ‖x - pt oX b‖ ^ 2) / Real.cosh (aa b * ‖x - pt oX b‖ ^ 2) ^ 2)) * pd (unit k) (fun y => aa b * ‖y - pt oX b‖ ^ 2) x = …
  rw [e];congr 1;simp only [ch,Pi.inv_apply];field_simp;/-> ⊢ Real.cosh (aa b * ‖x - pt oX b‖ ^ 2) ^ 2 + -Real.sinh (aa b * ‖x - pt oX b‖ ^ 2) ^ 2 = 1 -/ simp [Real.cosh_sq]
 have k k:pd (unit k) (fun y=>ch b y*u y) x^2+pd (unit k) (fun y=>th b y*u y) x^2=pd (unit k) u x^2+4*aa b^2*(x k-pt oX b k)^2*ch b x^2*u x^2:=by
  rw [pd_mul d1 d3,pd_mul d2 d3,a,c]
  --> ⊢ (-th b x * ch b x * (aa b * (2 * (x.ofLp k - (pt oX b).ofLp k))) * u x + ch b x * pd (unit k) u x) ^ 2 + (ch b x ^ 2 * (aa b * (2 * (x.ofLp k - (pt oX b).ofLp k))) * u x + th b x * pd (unit k) u x) ^ 2 = …
  linear_combination (pd (unit k) u x^2+4*aa b^2*(x k-pt oX b k)^2*ch b x^2*u x^2)*cth b x
 simp only [gradSq,←sum_add_distrib,k]
 --> ⊢ ∑ x_1, (pd (unit x_1) u x ^ 2 + 4 * aa b ^ 2 * (x.ofLp x_1 - (pt oX b).ofLp x_1) ^ 2 * ch b x ^ 2 * u x ^ 2) = ∑ k, pd (unit k) u x ^ 2 + …
 simp [rr,EuclideanSpace.norm_sq_eq,Fin.sum_univ_three];ring
def BB:ℕ→Space→ℝ
 | 0=>fun _=>0
 | n+1=>fun x=>ch n x^2*(zz n/‖x-pt oX n‖-LL n-2*aa n^2*‖x-pt oX n‖^2)+th n x^2*BB n x
@[fun_prop] lemma BBw (n):Weight (BB n):=by induction n <;> unfold BB <;> fun_prop
lemma BBi (n) (i:Fin 20):Weight fun x:Config 20=>BB n (x i):=by
 induction n with
 --> ⊢ Weight fun x => BB 0 (x i)
 | zero=>unfold BB;/-> ⊢ Weight fun x => 0 -/ fun_prop
 | succ n ih=>
  --> ih : Weight fun x => BB n (x i)  ⊢ Weight fun x => BB (n + 1) (x i)
  have:Slow fun x:Config 20=>ch n (x i):=.of_bounded ((chw n).measurable.comp (measurable_pi_apply i)) 1 fun x=>by simpa using ch1 n (x i)
  have:Slow fun x:Config 20=>th n (x i):=.of_bounded ((thw n).measurable.comp (measurable_pi_apply i)) 1 fun x=>by simpa using th1 n (x i)
  unfold BB;/-> ⊢ Weight fun x => ch n (x i) ^ 2 * (zz n / ‖x i - pt oX n‖ - LL n - 2 * aa n ^ 2 * ‖x i - pt oX n‖ ^ 2) + th n (x i) ^ 2 * BB n (x i) -/ fun_prop
lemma hyd (b) (h:0<zz b):∃f:Space→ℝ,Rapid f∧(∫x,f x^2)≤1∧∀u,Test u→0≤form₁ (fun x=> -zz b/‖x-pt oX b‖+LL b) u u+FF b*(∫x,f x*u x)^2:=by
 have s:hydrogenShells 1={(0,0,0)}:=by decide
 refine ⟨fun x=>hydrogenState (zz b) (0,0,0) (x-pt oX b),?_,?_,fun u hu=>?_⟩
 --> ⊢ Rapid fun x => hydrogenState (zz b) (0, 0, 0) (x - pt oX b)
 · simp only [hydrogenState_zero h];/-> ⊢ Rapid fun x => √(zz b ^ 3 / Real.pi) * Real.exp (-zz b * ‖x - pt oX b‖) -/ fun_prop (disch:=positivity)
 --> ⊢ ∫ (x : Space), (fun x => hydrogenState (zz b) (0, 0, 0) (x - pt oX b)) x ^ 2 ≤ 1
 · rw [integral_sub_right_eq_self (fun x=>hydrogenState (zz b) (0,0,0) x^2)]
   --> ⊢ ∫ (x : Space), hydrogenState (zz b) (0, 0, 0) x ^ 2 ∂volume ≤ 1
   simp only [sq];rw [hydrogenState_orthonormal (n:=1) h (by simp [s]) (by simp [s])];/-> ⊢ (if (0, 0, 0) = (0, 0, 0) then 1 else 0) ≤ 1 -/ simp
 --> u : Space → ℝ;  hu : Test u
 --> ⊢ 0 ≤ … + FF b * (∫ (x : Space), (fun x => hydrogenState (zz b) (0, 0, 0) (x - pt oX b)) x * u x) ^ 2
 have a:=hydrogen_shells h (pt oX b) 0 hu
 --> a : (bohrLevel (zz b) 0 * ∫ (x : Space), u x ^ 2) - ∑ q ∈ hydrogenShells 0, (bohrLevel (zz b) 0 - bohrLevel (zz b) (q.2.2 + q.1)) * (∫ (x : Space), hydrogenState (zz b) q (x - pt oX b) * u x) ^ 2 ≤ form₁ (fun x => -zz b / ‖x - pt oX b‖) u u
 have c:=hydrogen_shells h (pt oX b) 1 hu
 --> c : (bohrLevel (zz b) 1 * ∫ (x : Space), u x ^ 2) - ∑ q ∈ hydrogenShells 1, (bohrLevel (zz b) 1 - bohrLevel (zz b) (q.2.2 + q.1)) * (∫ (x : Space), hydrogenState (zz b) q (x - pt oX b) * u x) ^ 2 ≤ form₁ (fun x => -zz b / ‖x - pt oX b‖) u u
 rw [form₁_self (by fun_prop) hu.trial] at a c ⊢
 --> a : … ≤ (∫ (x : Space), gradSq u x) / 2 + ∫ (x : Space), -zz b / ‖x - pt oX b‖ * u x ^ 2
 --> c : … ≤ (∫ (x : Space), gradSq u x) / 2 + ∫ (x : Space), -zz b / ‖x - pt oX b‖ * u x ^ 2
 --> ⊢ 0 ≤ ((∫ (x : Space), gradSq u x) / 2 + ∫ (x : Space), (-zz b / ‖x - pt oX b‖ + LL b) * u x ^ 2) + …
 simp only [add_mul]
 --> ⊢ 0 ≤ ((∫ (x : Space), gradSq u x) / 2 + ∫ (x : Space), -zz b / ‖x - pt oX b‖ * u x ^ 2 + LL b * u x ^ 2) + FF b * (∫ (x : Space), … * u x) ^ 2
 rw [integral_add (by fun_prop) (by fun_prop),integral_const_mul]
 --> ⊢ 0 ≤ (∫ (x : Space), gradSq u x) / 2 + ((∫ (a : Space), -zz b / ‖a - pt oX b‖ * u a ^ 2) + LL b * ∫ (a : Space), u a ^ 2) + …
 rw [s,sum_singleton] at c
 --> c : … - (bohrLevel (zz b) 1 - bohrLevel (zz b) ((0, 0, 0).2.2 + (0, 0, 0).1)) * (∫ (x : Space), hydrogenState (zz b) (0, 0, 0) (x - pt oX b) * u x) ^ 2 ≤ …
 rw [sum_hydrogenShells] at a
 --> a : … - ∑ l ∈ range 0, ∑ k ∈ range (2 * l + 1), ∑ j ∈ range (0 - l), (bohrLevel (zz b) 0 - bohrLevel (zz b) ((l, ↑k - ↑l, j).2.2 + (l, ↑k - ↑l, j).1)) * (∫ (x : Space), hydrogenState (zz b) (l, ↑k - ↑l, j) (x - pt oX b) * u x) ^ 2 ≤ …
 norm_num [bohrLevel] at a c
 --> a : -zz b ^ 2 / 2 * ∫ (x : Space), u x ^ 2 ≤ …
 --> c : -(zz b / 2) ^ 2 / 2 * ∫ (x : Space), u x ^ 2 ≤ ((∫ (x : Space), gradSq u x) / 2 + …) + (-(zz b / 2) ^ 2 / 2 - -zz b ^ 2 / 2) * (∫ (x : Space), hydrogenState (zz b) (0, 0, 0) (x - pt oX b) * u x) ^ 2
 unfold LL FF;/-> ⊢ 0 ≤ (∫ (x : Space), gradSq u x) / 2 + (… + (if sh b = 0 then zz b ^ 2 / 2 else zz b ^ 2 / 8) * ∫ (a : Space), u a ^ 2) + (if sh b = 0 then 0 else 3 * zz b ^ 2 / 8) * … -/ split_ifs <;> nlinarith
lemma shrink {f c:Space→ℝ} (h:Rapid f) (k:∀x,c x^2≤1):(∫x,(f x*c x)^2)≤∫x,f x^2:=
 integral_mono_of_nonneg (.of_forall fun _=>sq_nonneg _) (by fun_prop) (.of_forall fun x=>by dsimp only;/-> ⊢ (f x * c x) ^ 2 ≤ f x ^ 2 -/ nlinarith [k x,sq_nonneg (f x)])
lemma good (n) (h:∀b<n,0<zz b):∃f:ℕ→Space→ℝ,(∀b<n,Rapid (f b)∧(∫x,f b x^2)≤1)∧∀u,Test u→0≤form₁ (fun x=> -BB n x) u u+∑b∈range n,FF b*(∫x,f b x*u x)^2:=by
 induction n with
 | zero=>
  --> h : ∀ b < 0, 0 < zz b
  --> ⊢ ∃ f, (∀ b < 0, …) ∧ ∀ (u : Space → ℝ), Test u → 0 ≤ form₁ (fun x => -BB 0 x) u u + ∑ b ∈ range 0, …
  refine ⟨0,by simp,fun u _=>?_⟩
  --> u : Space → ℝ;  x✝ : Test u
  --> ⊢ 0 ≤ form₁ (fun x => -BB 0 x) u u + ∑ b ∈ range 0, FF b * (∫ (x : Space), 0 b x * u x) ^ 2
  simp [form₁,BB,←sq];/-> ⊢ 0 ≤ ∫ (x : Space), ∑ x_1, pd (unit x_1) u x ^ 2 / 2 -/ positivity
 | succ n ih=>
  --> ih : (∀ b < n, 0 < zz b) → ∃ f, (∀ b < n, Rapid (f b) ∧ ∫ (x : Space), f b x ^ 2 ≤ 1) ∧ ∀ (u : Space → ℝ), Test u → 0 ≤ form₁ (fun x => -BB n x) u u + ∑ b ∈ range n, FF b * (∫ (x : Space), f b x * u x) ^ 2
  --> h : ∀ b < n + 1, 0 < zz b
  --> ⊢ ∃ f, (∀ b < n + 1, …) ∧ ∀ (u : Space → ℝ), Test u → 0 ≤ form₁ (fun x => -BB (n + 1) x) u u + ∑ b ∈ range (n + 1), …
  obtain ⟨f,f1,f2⟩:=ih fun b _=>h b (by omega)
  --> f : ℕ → Space → ℝ;  f1 : ∀ b < n, Rapid (f b) ∧ ∫ (x : Space), f b x ^ 2 ≤ 1
  --> f2 : ∀ (u : Space → ℝ), Test u → 0 ≤ form₁ (fun x => -BB n x) u u + ∑ b ∈ range n, FF b * (∫ (x : Space), f b x * u x) ^ 2
  obtain ⟨g,g0,g1,g2⟩:=hyd n (h n (by omega))
  --> g : Space → ℝ;  g0 : Rapid g;  g1 : ∫ (x : Space), g x ^ 2 ≤ 1
  --> g2 : ∀ (u : Space → ℝ), Test u → 0 ≤ form₁ (fun x => -zz n / ‖x - pt oX n‖ + LL n) u u + FF n * (∫ (x : Space), g x * u x) ^ 2
  refine ⟨fun b=>if b=n then fun x=>g x*ch n x else fun x=>f b x*th n x,fun b hb=>?_,fun u hu=>?_⟩
  --> b : ℕ;  hb : b < n + 1
  --> ⊢ Rapid ((fun b => if b = n then fun x => g x * ch n x else fun x => f b x * th n x) b) ∧ ∫ (x : Space), (fun b => if b = n then fun x => g x * ch n x else fun x => f b x * th n x) b x ^ 2 ≤ 1
  · dsimp only;split_ifs
    --> h✝ : b = n  ⊢ (Rapid fun x => g x * ch n x) ∧ ∫ (x : Space), (fun x => g x * ch n x) x ^ 2 ≤ 1
    · exact ⟨by fun_prop,(shrink g0 (ch1 n)).trans g1⟩
    --> h✝ : ¬b = n  ⊢ (Rapid fun x => f b x * th n x) ∧ ∫ (x : Space), (fun x => f b x * th n x) x ^ 2 ≤ 1
    · obtain ⟨p,q⟩:=f1 b (by omega)
      --> p : Rapid (f b);  q : ∫ (x : Space), f b x ^ 2 ≤ 1
      exact ⟨by fun_prop,(shrink p (th1 n)).trans q⟩
  --> u : Space → ℝ;  hu : Test u
  --> ⊢ 0 ≤ form₁ (fun x => -BB (n + 1) x) u u + ∑ b ∈ range (n + 1), FF b * (∫ (x : Space), (fun b => if b = n then fun x => g x * ch n x else fun x => f b x * th n x) b x * u x) ^ 2
  have t1:=hu.smooth_mul (chs n)
  --> t1 : Test fun x => ch n x * u x
  have t2:=hu.smooth_mul (ths n)
  --> t2 : Test fun x => th n x * u x
  have I {v u:Space→ℝ} (hv:Weight v) (hu:Test u):Integrable fun x=>∑k,pd (unit k) u x*pd (unit k) u x/2+v x*(u x*u x):=by fun_prop
  have e:=add_nonneg (f2 _ t2) (g2 _ t1)
  --> e : 0 ≤ (form₁ (fun x => -BB n x) (fun x => th n x * u x) fun x => th n x * u x) + ∑ b ∈ range n, FF b * (∫ (x : Space), f b x * (th n x * u x)) ^ 2 + ((form₁ (fun x => -zz n / ‖x - pt oX n‖ + LL n) (fun x => ch n x * u x) fun x => ch n x * u x) + FF n * (∫ (x : Space), g x * (ch n x * u x)) ^ 2)
  rw [add_add_add_comm] at e
  --> e : 0 ≤ (… + form₁ … (fun x => ch n x * u x) fun x => ch n x * u x) + (∑ b ∈ range n, FF b * (∫ (x : Space), f b x * (th n x * u x)) ^ 2 + …)
  refine e.trans_eq (congrArg₂ _ ?_ ?_)
  --> ⊢ ((form₁ (fun x => -BB n x) (fun x => th n x * u x) fun x => th n x * u x) + form₁ (fun x => -zz n / ‖x - pt oX n‖ + LL n) (fun x => ch n x * u x) fun x => ch n x * u x) = form₁ (fun x => -BB (n + 1) x) u u
  · unfold form₁
    rw [←integral_add (I (by fun_prop) t2) (I (by fun_prop) t1)]
    --> ⊢ ∫ (a : Space), ∑ k, pd (unit k) (fun x => th n x * u x) a * pd (unit k) (fun x => th n x * u x) a / 2 + -BB n a * (th n a * u a * (th n a * u a)) + (∑ k, pd (unit k) (fun x => ch n x * u x) a * pd (unit k) (fun x => ch n x * u x) a / 2 + (-zz n / ‖a - pt oX n‖ + LL n) * (ch n a * u a * (ch n a * u a))) = ∫ (x : Space), ∑ k, pd (unit k) u x * pd (unit k) u x / 2 + (fun x => -BB (n + 1) x) x * (u x * u x)
    congr 1;ext x
    --> x : Space
    --> ⊢ ∑ k, pd (unit k) (fun x => th n x * u x) x * pd (unit k) (fun x => th n x * u x) x / 2 + -BB n x * (th n x * u x * (th n x * u x)) + (∑ k, pd (unit k) (fun x => ch n x * u x) x * pd (unit k) (fun x => ch n x * u x) x / 2 + (-zz n / ‖x - pt oX n‖ + LL n) * (ch n x * u x * (ch n x * u x))) = …
    have i:=imsp n x hu
    --> i : gradSq (fun y => ch n y * u y) x + gradSq (fun y => th n y * u y) x = gradSq u x + 4 * aa n ^ 2 * rr n x ^ 2 * ch n x ^ 2 * u x ^ 2
    simp only [gradSq,Fin.sum_univ_three,BB,rr] at i ⊢
    --> i : pd (unit 0) (fun y => ch n y * u y) x ^ 2 + pd (unit 1) (fun y => ch n y * u y) x ^ 2 + pd (unit 2) (fun y => ch n y * u y) x ^ 2 + (pd (unit 0) (fun y => th n y * u y) x ^ 2 + pd (unit 1) (fun y => th n y * u y) x ^ 2 + pd (unit 2) (fun y => th n y * u y) x ^ 2) = pd (unit 0) u x ^ 2 + pd (unit 1) u x ^ 2 + pd (unit 2) u x ^ 2 + 4 * aa n ^ 2 * ‖x - pt oX n‖ ^ 2 * ch n x ^ 2 * u x ^ 2
    --> ⊢ (long)
    linear_combination i/2
  --> ⊢ ∑ b ∈ range n, FF b * (∫ (x : Space), f b x * (th n x * u x)) ^ 2 + FF n * (∫ (x : Space), g x * (ch n x * u x)) ^ 2 = …
  · rw [sum_range_succ];congr 1
    --> ⊢ … = ∑ x ∈ range n, FF x * (∫ (x_1 : Space), … x x_1 * u x_1) ^ 2
    · exact sum_congr rfl fun b hb=>by simp [(mem_range.1 hb).ne,mul_assoc]
    --> ⊢ … = FF n * (∫ (x : Space), … n x * u x) ^ 2
    · simp [mul_assoc]
lemma many (h:∀b<6,0<zz b) (E:ℝ) (H:∀ᵐx:Config 20,E≤(molecule 20 17 nuclei).potential x+∑i,BB 6 (x i)):E-2*∑b∈range 6,FF b≤quantity:=by
 obtain ⟨f,f1,f2⟩:=good 6 h
 --> f : ℕ → Space → ℝ;  f1 : ∀ b < 6, Rapid (f b) ∧ ∫ (x : Space), f b x ^ 2 ≤ 1
 --> f2 : ∀ (u : Space → ℝ), Test u → 0 ≤ form₁ (fun x => -BB 6 x) u u + ∑ b ∈ range 6, FF b * (∫ (x : Space), f b x * u x) ^ 2
 refine (regular_molecule 20 17 nuclei).le_groundEnergy_iff_states.2 fun u ⟨a,b,c,d⟩=>?_
 --> u : (Fin 20 → Space) → ℝ;  x✝ : (molecule 20 17 nuclei).IsState u;  a : ContDiff ℝ (↑⊤) u
 --> b : HasCompactSupport u;  c : (molecule 20 17 nuclei).Allowed u
 --> d : ∫ (x : Fin 20 → Space), u x ^ 2 = 1
 --> ⊢ E - 2 * ∑ b ∈ range 6, FF b ≤ (molecule 20 17 nuclei).energy u
 have t:Test u:=⟨a,b⟩
 have F b:0≤FF b:=by unfold FF;/-> ⊢ 0 ≤ if sh b = 0 then 0 else 3 * zz b ^ 2 / 8 -/ split_ifs <;> positivity
 have s s:=filling_squares (e:=0) (v:=fun x=> -BB 6 x) (t:=range 6) (w:=FF) (f:=f) (up:=17) s (by norm_num) c t (by fun_prop) (fun b hb=>(f1 b (mem_range.1 hb)).1) (fun b _=>F b) (by simpa using f2)
 --> s : ∀ (s : ℕ), (↑(spinCount 20 17 s) * 0 - ∑ a ∈ range 6, FF a * ∫ (y : Space), f a y ^ 2) * ∫ (x : Config 20), u x ^ 2 ≤ ∑ i with spin 17 i = s, ((∫ (x : Config 20), gradSqOf i u x) / 2 + ∫ (x : Config 20), -BB 6 (x i) * u x ^ 2)
 have k:=add_spins (s 0) (s 1)
 --> k : ((↑(spinCount 20 17 0) * 0 - ∑ a ∈ range 6, FF a * ∫ (y : Space), f a y ^ 2) * ∫ (x : Config 20), u x ^ 2) + (↑(spinCount 20 17 1) * 0 - ∑ a ∈ range 6, FF a * ∫ (y : Space), f a y ^ 2) * ∫ (x : Config 20), u x ^ 2 ≤ ∑ i, ((∫ (x : Config 20), gradSqOf i u x) / 2 + ∫ (x : Config 20), -BB 6 (x i) * u x ^ 2)
 have l:∑b∈range 6,FF b*∫x,f b x^2≤∑b∈range 6,FF b:=sum_le_sum fun b hb=>mul_le_of_le_one_right (F b) (f1 b (mem_range.1 hb)).2
 have I (i:Fin 20):Integrable fun x:Config 20=>BB 6 (x i)*u x^2:=by have:=BBi 6 i;/-> this : Weight fun x => BB 6 (x i) -/ fun_prop
 have J:Integrable fun x:Config 20=>∑i,BB 6 (x i)*u x^2:=integrable_finsetSum univ fun i _=>I i
 have K:Integrable fun x=>(molecule 20 17 nuclei).potential x*u x^2:=by fun_prop
 have m:∫x,E*u x^2≤∫x,((molecule 20 17 nuclei).potential x*u x^2+∑i,BB 6 (x i)*u x^2):=
  integral_mono_ae (by fun_prop) (K.add J) (H.mono fun x hx=>by dsimp only;rw [←sum_mul,←add_mul];/-> x : Config 20;  hx : E ≤ (molecule 20 17 nuclei).potential x + ∑ i, BB 6 (x i)  ⊢ E * u x ^ 2 ≤ ((molecule 20 17 nuclei).potential x + ∑ i, BB 6 (x i)) * u x ^ 2 -/ gcongr)
 rw [integral_add K J,integral_finsetSum _ fun i _=>I i,integral_const_mul,d] at m
 --> m : E * 1 ≤ (∫ (a : Fin 20 → Space), (molecule 20 17 nuclei).potential a * u a ^ 2) + ∑ i, ∫ (a : Config 20), BB 6 (a i) * u a ^ 2
 rw [energy_eq (by fun_prop) t.trial]
 --> ⊢ E - 2 * ∑ b ∈ range 6, FF b ≤ ∑ i, (∫ (x : Config 20), gradSqOf i u x) / (2 * (molecule 20 17 nuclei).mass i) + ∫ (x : Fin 20 → Space), (molecule 20 17 nuclei).potential x * u x ^ 2
 simp only [show ∀i,(molecule 20 17 nuclei).mass i=1 from fun _=>rfl,d,mul_one,mul_zero,neg_mul,integral_neg,sum_add_distrib,sum_neg_distrib] at k ⊢
 --> k : (0 - …) + (0 - …) ≤ ∑ x, (∫ (x_1 : Config 20), gradSqOf x u x_1) / 2 + -∑ x, ∫ (a : Config 20), BB 6 (a x) * u a ^ 2
 --> ⊢ E - 2 * ∑ b ∈ range 6, FF b ≤ ∑ x, (∫ (x_1 : Config 20), gradSqOf x u x_1) / 2 + …
 linarith
end
end

-- Module P
section
open QM Numerics Finset
noncomputable section
def PP (n b:ℕ) (u l:ℕ→ℝ):=cc b (u b)*∏j∈range n,if b<j then 1-cc j (l j) else 1
lemma BBe (n x):BB n x=∑b∈range n,PP n b (rr · x) (rr · x)*(zz b/rr b x-LL b-2*aa b^2*rr b x^2):=by
 induction n with
 --> ⊢ BB 0 x = ∑ b ∈ range 0, (PP 0 b (fun x_1 => rr x_1 x) fun x_1 => rr x_1 x) * …
 | zero=>simp [BB]
 | succ n ih=>
  --> ih : BB n x = ∑ b ∈ range n, (PP n b (fun x_1 => rr x_1 x) fun x_1 => rr x_1 x) * (zz b / rr b x - LL b - 2 * aa b ^ 2 * rr b x ^ 2)
  --> ⊢ BB (n + 1) x = ∑ b ∈ range (n + 1), (PP (n + 1) b (fun x_1 => rr x_1 x) fun x_1 => rr x_1 x) * …
  simp only [BB];rw [sum_range_succ,add_comm,ih,mul_sum];congr 1
  --> ⊢ ∑ i ∈ range n, th n x ^ 2 * ((PP n i (fun x_1 => rr x_1 x) fun x_1 => rr x_1 x) * (zz i / rr i x - LL i - 2 * aa i ^ 2 * rr i x ^ 2)) = ∑ x_1 ∈ range n, (PP (n + 1) x_1 (fun x_2 => rr x_2 x) fun x_2 => rr x_2 x) * (zz x_1 / rr x_1 x - LL x_1 - 2 * aa x_1 ^ 2 * rr x_1 x ^ 2)
  · refine sum_congr rfl fun b hb=>?_
    --> b : ℕ;  hb : b ∈ range n
    --> ⊢ th n x ^ 2 * ((PP n b (fun x_1 => rr x_1 x) fun x_1 => rr x_1 x) * (zz b / rr b x - LL b - 2 * aa b ^ 2 * rr b x ^ 2)) = (PP (n + 1) b (fun x_1 => rr x_1 x) fun x_1 => rr x_1 x) * (zz b / rr b x - LL b - 2 * aa b ^ 2 * rr b x ^ 2)
    simp only [PP,prod_range_succ,if_pos (mem_range.1 hb),cce,cth];/-> ⊢ (1 - ch n x ^ 2) * ((ch b x ^ 2 * ∏ x_1 ∈ range n, if b < x_1 then 1 - ch x_1 x ^ 2 else 1) * …) = ch b x ^ 2 * ((∏ x_1 ∈ range n, if b < x_1 then 1 - ch x_1 x ^ 2 else 1) * (1 - ch n x ^ 2)) * … -/ ring
  --> ⊢ ch n x ^ 2 * (zz n / ‖x - pt oX n‖ - LL n - 2 * aa n ^ 2 * ‖x - pt oX n‖ ^ 2) = (PP (n + 1) n (fun x_1 => rr x_1 x) fun x_1 => rr x_1 x) * (zz n / rr n x - LL n - 2 * aa n ^ 2 * rr n x ^ 2)
  · rw [PP,prod_eq_one fun j hj=>if_neg (by have:=mem_range.1 hj;omega),cce,mul_one];/-> ⊢ … = ch n x ^ 2 * … -/ rfl
lemma cc0 (b r):0 ≤ cc b r:=sq_nonneg _
lemma ccm {b r s} (h:0 ≤ aa b) (a:0 ≤ r) (c:r ≤ s):cc b s ≤ cc b r:=by
 have:Real.cosh (aa b*r^2) ≤ Real.cosh (aa b*s^2):=by
  rw [Real.cosh_le_cosh,abs_of_nonneg (by positivity),abs_of_nonneg (by positivity)];/-> ⊢ aa b * r ^ 2 ≤ aa b * s ^ 2 -/ gcongr
 simp only [cc,←Real.cosh_eq]
 --> ⊢ (1 / Real.cosh (aa b * s ^ 2)) ^ 2 ≤ (1 / Real.cosh (aa b * r ^ 2)) ^ 2
 exact pow_le_pow_left₀ (by positivity) (one_div_le_one_div_of_le (Real.cosh_pos _) this) 2
lemma cc1 (b r):cc b r ≤ 1:=by
 simp only [cc,←Real.cosh_eq];/-> ⊢ (1 / Real.cosh (aa b * r ^ 2)) ^ 2 ≤ 1 -/ exact pow_le_one₀ (by positivity) ((div_le_one (Real.cosh_pos _)).2 (Real.one_le_cosh _))
lemma fac0 (b j:ℕ) (r):0 ≤ if b<j then 1-cc j r else 1:=by split_ifs <;> linarith [cc1 j r]
lemma PP0 (b u l):0 ≤ PP 6 b u l:=mul_nonneg (cc0 _ _) (prod_nonneg fun _ _=>fac0 _ _ _)
lemma PPm {b} {u l v k:ℕ→ℝ} (h:cc b (u b) ≤ cc b (v b)) (g:∀j<6,cc j (k j) ≤ cc j (l j)):PP 6 b u l ≤ PP 6 b v k:=
 mul_le_mul h (prod_le_prod (fun _ _=>fac0 _ _ _) fun j hj=>by split_ifs <;> linarith [g j (mem_range.1 hj)]) (prod_nonneg fun _ _=>fac0 _ _ _) (cc0 _ _)
def VV (b x):=(PP 6 b (rr · x) (rr · x)*zz b-nZ (od b))/rr b x-PP 6 b (rr · x) (rr · x)*(LL b+2*aa b^2*rr b x^2)
def OK (x:Space):=∃w>0,ee ≤ ∑b∈range 6,VV b x+(∑a∈range 44,cq a*softCoulomb (1/√(w+cv a)) ‖x-pt cp a‖-1/√(2*Real.pi*w))
lemma dse (x:Space):‖x‖=ds (x 0) (x 1) (x 2):=by simp [EuclideanSpace.norm_eq,ds,Fin.sum_univ_three]
lemma LL0 (b):0 ≤ LL b:=by unfold LL;/-> ⊢ 0 ≤ if sh b = 0 then zz b ^ 2 / 2 else zz b ^ 2 / 8 -/ split_ifs <;> positivity
lemma softm {m r s:ℝ} (h:0 ≤ m) (a:0 ≤ r) (b:r ≤ s):softCoulomb m s ≤ softCoulomb m r:=by
 refine mul_le_mul_of_nonneg_left (intervalIntegral.integral_mono_on h (Continuous.intervalIntegrable (by fun_prop) _ _) (Continuous.intervalIntegrable (by fun_prop) _ _) fun t _=>?_) (by positivity)
 simp only [neg_mul];gcongr
lemma iff2 {p q:Prop} [Decidable p] [Decidable q] (h:0<(if p then if q then 1 else 0 else 0:ℕ)):p∧q:=by split_ifs at h <;> simp_all
lemma mixle {b c d u B x} (z:0<zz b) (n:0<rr b x) (hu:rr b x ≤ u) (hc:c ≤ cc b (rr b x)) (hd:cc b (rr b x) ≤ d) (h:B ≤ BB b x):mix b c d u B ≤ BB (b+1) x:=by
 rw [cce] at hc hd
 --> hc : c ≤ ch b x ^ 2;  hd : ch b x ^ 2 ≤ d
 have a:zz b/u-LL b-2*aa b^2*u^2 ≤ zz b/rr b x-LL b-2*aa b^2*rr b x^2:=by gcongr
 have m t:min (c*t) (d*t) ≤ ch b x^2*t:=by
  rcases le_total 0 t with k|k
  --> k : 0 ≤ t
  · exact min_le_of_left_le (by nlinarith)
  --> k : t ≤ 0
  · exact min_le_of_right_le (by nlinarith)
 simp only [mix,BB,cth,rr] at a ⊢
 --> a : zz b / u - LL b - 2 * aa b ^ 2 * u ^ 2 ≤ zz b / ‖x - pt oX b‖ - LL b - 2 * aa b ^ 2 * ‖x - pt oX b‖ ^ 2
 --> ⊢ B + min (c * (zz b / u - LL b - 2 * aa b ^ 2 * u ^ 2 - B)) (d * (zz b / u - LL b - 2 * aa b ^ 2 * u ^ 2 - B)) ≤ ch b x ^ 2 * (zz b / ‖x - pt oX b‖ - LL b - 2 * aa b ^ 2 * ‖x - pt oX b‖ ^ 2) + (1 - ch b x ^ 2) * BB b x
 linarith [m (zz b/u-LL b-2*aa b^2*u^2-B),mul_le_mul_of_nonneg_left a (sq_nonneg (ch b x)),mul_le_mul_of_nonneg_left h (sub_nonneg.2 (ch1 b x))]
lemma sfe (m r):sf m r=softCoulomb m r:=by
 unfold sf;split_ifs with h
 · rw [softCoulomb_eq_erf];exact h.ne'
 · rw [softCoulomb_eq_boys]
lemma al {p:ℕ→Prop} {_:∀b,Decidable (p b)} (h:(∑b∈range 6,if p b then 0 else 1:ℕ)=0) (b) (k:b<6):p b:=by
 simpa using sum_eq_zero_iff.1 h b (mem_range.2 k)
lemma mx {p:Prop} {_:Decidable p} {a b c:ℝ} (h:a ≤ c) (k:p→b ≤ c):max a (if p then b else a) ≤ c:=by split_ifs <;> simp_all
lemma leafok (F:L.Facts) {v:Space} (n:∀b,0<rr b v) {x y z h} (d:‖v-!₂[x,y,z]‖ ≤ h) (H:0<leaf x y z h):OK v:=by
 have D (c:Space):|‖v-c‖-ds (x-c 0) (y-c 1) (z-c 2)| ≤ h:=by
  have:=abs_norm_sub_norm_le (v-c) (!₂[x,y,z]-c)
  --> this : |‖v - c‖ - ‖!₂[x, y, z] - c‖| ≤ ‖v - c - (!₂[x, y, z] - c)‖
  rw [sub_sub_sub_cancel_right,dse (!₂[x,y,z]-c)] at this
  --> this : |‖v - c‖ - ds ((!₂[x, y, z] - c).ofLp 0) ((!₂[x, y, z] - c).ofLp 1) ((!₂[x, y, z] - c).ofLp 2)| ≤ ‖v - !₂[x, y, z]‖
  exact this.trans d
 let r b:=ds (x-oX b 0) (y-oX b 1) (z-oX b 2)
 let l b:=max 0 (r b-h)
 let u b:=r b+h
 have R b:|rr b v-r b| ≤ h:=D (pt oX b)
 have lo b:l b ≤ rr b v:=max_le (n b).le (by linarith [(abs_le.1 (R b)).1])
 have hi b:rr b v ≤ u b:=sub_le_iff_le_add'.1 (abs_le.1 (R b)).2
 have A b (hb:b<6):0 ≤ aa b:=by linarith [(F.1 b hb).1]
 have c1 b hb:=ccm (A b hb) (le_max_left _ _) (lo b)
 --> c1 : ∀ b < 6, cc b (rr b v) ≤ cc b (max 0 (r b - h))
 have c2 b hb:=ccm (A b hb) (n b).le (hi b)
 --> c2 : ∀ b < 6, cc b (u b) ≤ cc b (rr b v)
 unfold leaf at H
 obtain ⟨s,t⟩:=@iff2 _ _ (_) (_) H
 --> s : (∑ b ∈ range 6, if h < (fun b => ds (x - oX b 0) (y - oX b 1) (z - oX b 2)) b ∨ 0 ≤ (fun b => (fun b => cc b ((fun b => ds (x - oX b 0) (y - oX b 1) (z - oX b 2)) b + h)) b * ∏ j ∈ range 6, if b < j then 1 - (fun b => cc b (max 0 ((fun b => ds (x - oX b 0) (y - oX b 1) (z - oX b 2)) b - h))) j else 1) b * zz b - nZ (od b) then 0 else 1) = 0
 refine ⟨_,?_,t.trans (add_le_add (mx (sum_le_sum fun b hb=>?_) fun g=>?_) (sub_le_sub_right (sum_le_sum fun a ha=>?_) _))⟩
 --> ⊢ Real.exp (wc 24 + ∑ k ∈ range 4, ∑ b ∈ range 6, wc (6 * k + b) / (1 + (fun b => ds (x - oX b 0) (y - oX b 1) (z - oX b 2)) b ^ 2 * ↑(4 ^ k) / 16)) > 0
 · exact Real.exp_pos _
 --> b : ℕ;  hb : b ∈ range 6  ⊢ (long)
 · rw [mem_range] at hb
   --> hb : b < 6  ⊢ (long)
   change term b (PP 6 b u l) (PP 6 b l u) (l b) (u b) ≤ _
   --> ⊢ term b (PP 6 b u l) (PP 6 b l u) (l b) (u b) ≤ VV b v
   have p:PP 6 b u l ≤ PP 6 b (rr · v) (rr · v):=PPm (c2 b hb) c1
   have q:PP 6 b (rr · v) (rr · v) ≤ PP 6 b l u:=PPm (c1 b hb) c2
   have:=n b;have:=LL0 b;have:=PP0 b l u;have:=hi b;have:=(F.1 b hb).2.1
   --> this✝³ : 0 < rr b v;  this✝² : 0 ≤ LL b;  this✝¹ : 0 ≤ PP 6 b l u;  this✝ : rr b v ≤ u b
   --> this : 0 < zz b
   refine sub_le_sub (le_trans (b:=(PP 6 b u l*zz b-nZ (od b))/rr b v) ?_ (by gcongr)) (by gcongr)
   --> ⊢ (if 0 ≤ PP 6 b u l * zz b - nZ (od b) then (PP 6 b u l * zz b - nZ (od b)) / u b else (PP 6 b u l * zz b - nZ (od b)) / l b) ≤ (PP 6 b u l * zz b - nZ (od b)) / rr b v
   split_ifs with k
   --> k : 0 ≤ PP 6 b u l * zz b - nZ (od b)
   --> ⊢ (PP 6 b u l * zz b - nZ (od b)) / u b ≤ (PP 6 b u l * zz b - nZ (od b)) / rr b v
   · gcongr
   --> k : ¬0 ≤ PP 6 b u l * zz b - nZ (od b)
   --> ⊢ (PP 6 b u l * zz b - nZ (od b)) / l b ≤ (PP 6 b u l * zz b - nZ (od b)) / rr b v
   · have l0:0<l b:=lt_max_of_lt_right (sub_pos.2 ((al s b hb).resolve_right k))
     rw [div_le_div_iff₀ l0 (n b)];/-> ⊢ (PP 6 b u l * zz b - nZ (od b)) * rr b v ≤ (PP 6 b u l * zz b - nZ (od b)) * l b -/ exact mul_le_mul_of_nonpos_left (lo b) (not_le.1 k).le
 --> g : (∑ b ∈ range 6, if h < (fun b => ds (x - oX b 0) (y - oX b 1) (z - oX b 2)) b then 0 else 1) = 0
 --> ⊢ (long)
 · have e:∑b∈range 6,VV b v=BB 6 v-∑b∈range 6,nZ (od b)/rr b v:=by
    rw [BBe,←sum_sub_distrib];/-> ⊢ ∑ b ∈ range 6, VV b v = ∑ x ∈ range 6, ((PP 6 x (fun x => rr x v) fun x => rr x v) * (zz x / rr x v - LL x - 2 * aa x ^ 2 * rr x v ^ 2) - nZ (od x) / rr x v) -/ exact sum_congr rfl fun b _=>by unfold VV;/-> b : ℕ;  x✝ : b ∈ range 6  ⊢ ((PP 6 b (fun x => rr x v) fun x => rr x v) * zz b - nZ (od b)) / rr b v - (PP 6 b (fun x => rr x v) fun x => rr x v) * (LL b + 2 * aa b ^ 2 * rr b v ^ 2) = (PP 6 b (fun x => rr x v) fun x => rr x v) * (zz b / rr b v - LL b - 2 * aa b ^ 2 * rr b v ^ 2) - nZ (od b) / rr b v -/ ring
   rw [e]
   have m b (hb:b<6) {B:ℝ} (k:B ≤ BB b v):=mixle (F.1 b hb).2.1 (n b) (hi b) (c2 b hb) (c1 b hb) k
   --> m : ∀ b < 6, ∀ {B : ℝ}, B ≤ BB b v → mix b (cc b (u b)) (cc b (max 0 (r b - h))) (u b) B ≤ BB (b + 1) v
   --> ⊢ (long)
   refine sub_le_sub ?_ (sum_le_sum fun b hb=>?_)
   · exact m 5 (by norm_num) <| m 4 (by norm_num) <| m 3 (by norm_num) <| m 2 (by norm_num) <| m 1 (by norm_num) <| m 0 (by norm_num) <| le_refl (0:ℝ)
   --> b : ℕ;  hb : b ∈ range 6
   --> ⊢ nZ (od b) / rr b v ≤ nZ (od b) / max 0 ((fun b => ds (x - oX b 0) (y - oX b 1) (z - oX b 2)) b - h)
   · rw [mem_range] at hb
     --> hb : b < 6
     exact div_le_div_of_nonneg_left (F.1 b hb).2.2.1 (lt_max_of_lt_right (sub_pos.2 (al g b hb))) (lo b)
 --> a : ℕ;  ha : a ∈ range 44
 --> ⊢ cq a * sf (1 / √(Real.exp (wc 24 + ∑ k ∈ range 4, ∑ b ∈ range 6, wc (6 * k + b) / (1 + (fun b => ds (x - oX b 0) (y - oX b 1) (z - oX b 2)) b ^ 2 * ↑(4 ^ k) / 16)) + cv a)) (ds (x - cp a 0) (y - cp a 1) (z - cp a 2) + h) ≤ cq a * softCoulomb (1 / √(Real.exp (wc 24 + ∑ k ∈ range 4, ∑ b ∈ range 6, wc (6 * k + b) / (1 + (fun b => ds (x - oX b 0) (y - oX b 1) (z - oX b 2)) b ^ 2 * ↑(4 ^ k) / 16)) + cv a)) ‖v - pt cp a‖
 · rw [sfe]
   --> ⊢ cq a * softCoulomb … … ≤ …
   exact mul_le_mul_of_nonneg_left (softm (by positivity) (norm_nonneg _) (sub_le_iff_le_add'.1 (abs_le.1 (D (pt cp a))).2)) (F.2.1 a (mem_range.1 ha)).1.le
def Ins (t x h:ℝ):=x ≤ t∧t ≤ x+h
lemma Ins.half {t x h} (a:Ins t x h):∃i∈range 2,Ins t (x+(i:ℕ)*(h/2)) (h/2):=by
 obtain ⟨a,b⟩:=a
 --> a : x ≤ t;  b : t ≤ x + h
 by_cases c:t ≤ x+h/2
 --> c : t ≤ x + h / 2
 · refine ⟨0,by simp,?_,?_⟩ <;> push_cast <;> linarith
 --> c : ¬t ≤ x + h / 2
 · refine ⟨1,by simp,?_,?_⟩ <;> push_cast <;> linarith
lemma Ins.sq {t x h} (a:Ins t x h):(t-(x+h/2))^2 ≤ h^2/4:=by nlinarith [a.1,a.2]
lemma treeok (F:L.Facts) {v:Space} (n:∀b,0<rr b v) (d):∀x y z h,Ins (v 0) x h→Ins (v 1) y h→Ins (v 2) z h→tree d x y z h≠0→OK v:=by
 induction d with
 --> ⊢ ∀ (x y z h : ℝ), Ins (v.ofLp 0) x h → Ins (v.ofLp 1) y h → Ins (v.ofLp 2) z h → tree 0 x y z h ≠ 0 → OK v
 | zero=>intro x y z h _ _ _ H;rw [tree] at H;/-> x y z h : ℝ;  a✝² : Ins (v.ofLp 0) x h;  a✝¹ : Ins (v.ofLp 1) y h;  a✝ : Ins (v.ofLp 2) z h;  H : (if 0 = 0 then 0 else if 0 < leaf (x + h / 2) (y + h / 2) (z + h / 2) (0.8661 * h) then 1 else ∏ i ∈ range 2, ∏ j ∈ range 2, ∏ k ∈ range 2, tree (0 - 1) (x + ↑i * (h / 2)) (y + ↑j * (h / 2)) (z + ↑k * (h / 2)) (h / 2)) ≠ 0 -/ simp at H
 | succ d ih=>
  --> ih : ∀ (x y z h : ℝ), Ins (v.ofLp 0) x h → Ins (v.ofLp 1) y h → Ins (v.ofLp 2) z h → tree d x y z h ≠ 0 → OK v
  --> ⊢ ∀ (x y z h : ℝ), Ins (v.ofLp 0) x h → Ins (v.ofLp 1) y h → Ins (v.ofLp 2) z h → tree (d + 1) x y z h ≠ 0 → OK v
  intro x y z h a b c H
  --> x y z h : ℝ;  a : Ins (v.ofLp 0) x h;  b : Ins (v.ofLp 1) y h;  c : Ins (v.ofLp 2) z h
  --> H : tree (d + 1) x y z h ≠ 0
  by_cases k:0<leaf (x+h/2) (y+h/2) (z+h/2) (0.8661*h)
  --> k : 0 < leaf (x + h / 2) (y + h / 2) (z + h / 2) (0.8661 * h)
  · refine leafok F n ?_ k
    --> ⊢ ‖v - !₂[x + h / 2, y + h / 2, z + h / 2]‖ ≤ 0.8661 * h
    rw [dse,ds,Real.sqrt_le_left (by linarith [a.1,a.2])]
    --> ⊢ (v - !₂[x + h / 2, y + h / 2, z + h / 2]).ofLp 0 ^ 2 + (v - !₂[x + h / 2, y + h / 2, z + h / 2]).ofLp 1 ^ 2 + (v - !₂[x + h / 2, y + h / 2, z + h / 2]).ofLp 2 ^ 2 ≤ (0.8661 * h) ^ 2
    simp;/-> ⊢ (v.ofLp 0 - (x + h / 2)) ^ 2 + (v.ofLp 1 - (y + h / 2)) ^ 2 + (v.ofLp 2 - (z + h / 2)) ^ 2 ≤ (0.8661 * h) ^ 2 -/ nlinarith [a.sq,b.sq,c.sq,sq_nonneg h]
  --> k : ¬0 < leaf (x + h / 2) (y + h / 2) (z + h / 2) (0.8661 * h)
  rw [tree] at H
  --> H : (if d + 1 = 0 then 0 else if 0 < leaf (x + h / 2) (y + h / 2) (z + h / 2) (0.8661 * h) then 1 else ∏ i ∈ range 2, ∏ j ∈ range 2, ∏ k ∈ range 2, tree (d + 1 - 1) (x + ↑i * (h / 2)) (y + ↑j * (h / 2)) (z + ↑k * (h / 2)) (h / 2)) ≠ 0
  simp only [k,Nat.add_one_ne_zero,↓reduceIte,↓reduceDIte,prod_ne_zero_iff] at H
  --> H : ∀ a ∈ range 2, ∀ a_2 ∈ range 2, ∀ a_4 ∈ range 2, tree (d + 1 - 1) (x + ↑a * (h / 2)) (y + ↑a_2 * (h / 2)) (z + ↑a_4 * (h / 2)) (h / 2) ≠ 0
  obtain ⟨i,hi,a⟩:=a.half;obtain ⟨j,hj,b⟩:=b.half;obtain ⟨k,hk,c⟩:=c.half
  --> i : ℕ;  hi : i ∈ range 2;  a : Ins (v.ofLp 0) (x + ↑i * (h / 2)) (h / 2);  j : ℕ;  hj : j ∈ range 2
  --> b : Ins (v.ofLp 1) (y + ↑j * (h / 2)) (h / 2);  k : ℕ;  hk : k ∈ range 2
  --> c : Ins (v.ofLp 2) (z + ↑k * (h / 2)) (h / 2)
  exact ih _ _ _ _ a b c (H i hi j hj k hk)
lemma allok (F:L.Facts) {v:Space} (n:∀b,0<rr b v):OK v:=by
 by_cases h:‖v‖<50
 --> h : ‖v‖ < 50
 · have e k:∃i:ℕ,i<100∧Ins (v k) (-50+i*1) 1:=by
    obtain ⟨a,b⟩:=abs_lt.1 ((PiLp.norm_apply_le v k).trans_lt h)
    --> a : -50 < v.ofLp k;  b : v.ofLp k < 50
    have p:0 ≤ v k+50:=by linarith
    exact ⟨⌊v k+50⌋₊,(Nat.floor_lt p).2 (by push_cast;linarith),by linarith [Nat.floor_le p],by linarith [Nat.lt_floor_add_one (v k+50)]⟩
   choose i a b using e
   --> i : Fin 3 → ℕ;  a : ∀ (k : Fin 3), i k < 100;  b : ∀ (k : Fin 3), Ins (v.ofLp k) (-50 + ↑(i k) * 1) 1
   exact treeok F n 20 _ _ _ _ (b 0) (b 1) (b 2) (F.2.2.2.1 _ (a 2) _ (a 1) _ (a 0)).ne'
 --> h : ¬‖v‖ < 50
 have V:∀b∈range 6,-0.24 ≤ VV b v:=fun b hb=>by
  --> b : ℕ;  hb : b ∈ range 6  ⊢ -0.24 ≤ VV b v
  obtain ⟨a,z,_,Z,l,d⟩:=F.1 b (mem_range.1 hb)
  --> a : 5e-2 < aa b;  z : 0 < zz b;  left✝ : 0 ≤ nZ (od b);  Z : nZ (od b) < 8;  l : LL b < 8
  --> d : ds (oX b 0) (oX b 1) (oX b 2) < 10
  have d':‖pt oX b‖<10:=by rw [dse];/-> ⊢ ds ((pt oX b).ofLp 0) ((pt oX b).ofLp 1) ((pt oX b).ofLp 2) < 10 -/ exact d
  have r:40 ≤ rr b v:=by unfold rr;/-> ⊢ 40 ≤ ‖v - pt oX b‖ -/ linarith [norm_sub_norm_le v (pt oX b)]
  have p:PP 6 b (rr · v) (rr · v) ≤ cc b (rr b v):=mul_le_of_le_one_right (cc0 _ _) (prod_le_one (fun _ _=>fac0 _ _ _) fun j _=>by split_ifs <;> linarith [cc0 j (rr j v)])
  have p0:=PP0 b (rr · v) (rr · v)
  --> p0 : 0 ≤ PP 6 b (fun x => rr x v) fun x => rr x v
  unfold VV
  --> ⊢ -0.24 ≤ ((PP 6 b (fun x => rr x v) fun x => rr x v) * zz b - nZ (od b)) / rr b v - (PP 6 b (fun x => rr x v) fun x => rr x v) * (LL b + 2 * aa b ^ 2 * rr b v ^ 2)
  generalize PP 6 b (rr · v) (rr · v)=P at *
  --> P : ℝ;  p : P ≤ cc b (rr b v);  p0 : 0 ≤ P
  --> ⊢ -0.24 ≤ (P * zz b - nZ (od b)) / rr b v - P * (LL b + 2 * aa b ^ 2 * rr b v ^ 2)
  generalize rr b v=R at *
  --> R : ℝ;  r : 40 ≤ R;  p : P ≤ cc b R
  --> ⊢ -0.24 ≤ (P * zz b - nZ (od b)) / R - P * (LL b + 2 * aa b ^ 2 * R ^ 2)
  have r2:1600 ≤ R^2:=by nlinarith
  have y:80 ≤ aa b*R^2:=by nlinarith
  have c:cc b R ≤ (1/(aa b*R^2))^2:=by
   refine pow_le_pow_left₀ (by positivity) (one_div_le_one_div_of_le (by linarith) ?_) 2
   --> ⊢ aa b * R ^ 2 ≤ (Real.exp (aa b * R ^ 2) + Real.exp (-(aa b * R ^ 2))) / 2
   nlinarith [Real.quadratic_le_exp_of_nonneg (x:=aa b*R^2) (by linarith),Real.exp_pos (-(aa b*R^2))]
  have k:=p.trans c
  --> k : P ≤ (1 / (aa b * R ^ 2)) ^ 2
  rw [div_pow,le_div_iff₀ (by positivity)] at k
  --> k : P * (aa b * R ^ 2) ^ 2 ≤ 1 ^ 2
  have k1:P*80^2 ≤ P*(aa b*R^2)^2:=by gcongr
  have k2:P*aa b^2*R^2*1600 ≤ P*aa b^2*R^2*R^2:=by gcongr
  have k3:-0.2 ≤ (P*zz b-nZ (od b))/R:=by rw [le_div_iff₀ (by linarith)];/-> ⊢ -0.2 * R ≤ P * zz b - nZ (od b) -/ linarith [mul_nonneg p0 z.le]
  linarith [mul_le_mul_of_nonneg_left l.le p0]
 refine ⟨100,by norm_num,?_⟩
 --> ⊢ ee ≤ ∑ b ∈ range 6, VV b v + (∑ a ∈ range 44, cq a * softCoulomb (1 / √(100 + cv a)) ‖v - pt cp a‖ - 1 / √(2 * Real.pi * 100))
 have a:=sum_le_sum V
 --> a : ∑ i ∈ range 6, -0.24 ≤ ∑ i ∈ range 6, VV i v
 rw [sum_const,card_range,nsmul_eq_mul] at a
 --> a : ↑6 * -0.24 ≤ ∑ i ∈ range 6, VV i v
 have b:0 ≤ ∑a∈range 44,cq a*softCoulomb (1/√(100+cv a)) ‖v-pt cp a‖:=sum_nonneg fun a ha=>mul_nonneg (F.2.1 a (mem_range.1 ha)).1.le (by apply softCoulomb_nonneg;/-> a : ℕ;  ha : a ∈ range 44  ⊢ 0 ≤ 1 / √(100 + cv a) -/ positivity)
 have c:1/√(2*Real.pi*100) ≤ 1/20:=one_div_le_one_div_of_le (by norm_num) (Real.le_sqrt_of_sq_le (by linarith [Real.two_le_pi]))
 push_cast at a;/-> a : 6 * -0.24 ≤ ∑ i ∈ range 6, VV i v -/ linarith [F.2.2.1]
lemma lower (F:L.Facts):low ≤ quantity:=by
 refine many (fun b h=>(F.1 b h).2.1) (rep+20*ee-JJ) ?_
 --> ⊢ ∀ᵐ (x : Config 20), rep + 20 * ee - JJ ≤ (molecule 20 17 nuclei).potential x + ∑ i, BB 6 (x i)
 have N:∀ᵐv:Space,∀b,0<rr b v:=ae_all_iff.2 fun b=>(volume.ae_ne (pt oX b)).mono fun v h=>norm_pos_iff.2 (sub_ne_zero.2 h)
 filter_upwards [ae_all_iff.2 fun i:Fin 20=>ae_particle N i,ae_distinct] with x n d
 --> x : Config 20;  n : ∀ (i : Fin 20) (b : ℕ), 0 < rr b (x i);  d : ∀ (i j : Fin 20), i ≠ j → x i ≠ x j
 choose w w0 H using fun i=>allok F (n i)
 --> w : Fin 20 → ℝ;  w0 : ∀ (i : Fin 20), w i > 0
 --> H : ∀ (i : Fin 20), ee ≤ ∑ b ∈ range 6, VV b (x i) + (∑ a ∈ range 44, cq a * softCoulomb (1 / √(w i + cv a)) ‖x i - pt cp a‖ - 1 / √(2 * Real.pi * w i))
 have o:=(onsager_clouds x w0 (range 44) cq (pt cp) (v:=cv) fun a h=>(F.2.1 a (mem_range.1 h)).2).trans (sum_le_sum fun i _=>sum_le_sum fun j hj=>softCoulomb_le _ (norm_pos_iff.2 (sub_ne_zero.2 (d i j (mem_Iio.1 hj).ne'))))
 --> o : ∑ i, (∑ a ∈ range 44, cq a * softCoulomb (1 / √(w i + cv a)) ‖x i - pt cp a‖ - 1 / √(2 * Real.pi * w i)) - (∑ a ∈ range 44, ∑ b ∈ range 44, cq a * softCoulomb (1 / √(cv a + cv b)) ‖pt cp a - pt cp b‖ * cq b) / 2 ≤ ∑ i, ∑ i_1 < i, 1 / ‖x i - x i_1‖
 have j:(∑a∈range 44,∑b∈range 44,cq a*softCoulomb (1/√(cv a+cv b)) ‖pt cp a-pt cp b‖*cq b)/2=JJ:=by
  simp only [softCoulomb_eq_boys,EuclideanSpace.norm_sq_eq,Fin.sum_univ_three,Real.norm_eq_abs,sq_abs];/-> ⊢ (∑ x ∈ range 44, ∑ x_1 ∈ range 44, cq x * (2 * (1 / √(cv x + cv x_1)) / √Real.pi * boys 0 ((1 / √(cv x + cv x_1)) ^ 2 * ((pt cp x - pt cp x_1).ofLp 0 ^ 2 + (pt cp x - pt cp x_1).ofLp 1 ^ 2 + (pt cp x - pt cp x_1).ofLp 2 ^ 2))) * cq x_1) / 2 = JJ -/ rfl
 have e v:∑b∈range 6,VV b v=BB 6 v-(nuclei.map fun n=>n.1/‖v-n.2‖).sum:=by
  have:(nuclei.map fun n=>n.1/‖v-n.2‖).sum=∑b∈range 6,nZ (od b)/rr b v:=by
   rw [nuc_eq,sum_nucleiOf];simp [sum_range_succ,rr,pt,oX,od];ring
  rw [this,BBe,←sum_sub_distrib];exact sum_congr rfl fun b _=>by unfold VV;ring
 have s:=sum_le_sum (s:=univ) fun i _=>H i
 --> s : ∑ i, ee ≤ ∑ i, (∑ b ∈ range 6, VV b (x i) + (∑ a ∈ range 44, cq a * softCoulomb (1 / √(w i + cv a)) ‖x i - pt cp a‖ - 1 / √(2 * Real.pi * w i)))
 rw [j] at o
 --> o : … - JJ ≤ ∑ i, ∑ i_1 < i, 1 / ‖x i - x i_1‖
 simp only [e,molecule,coulomb,rep_eq,sum_add_distrib,sum_sub_distrib,sum_const,card_univ,Fintype.card_fin,nsmul_eq_mul,Nat.cast_ofNat] at s o ⊢
 --> s : 20 * ee ≤ ∑ x_1, BB 6 (x x_1) - ∑ x_1, (List.map (fun n => n.1 / ‖x x_1 - n.2‖) nuclei).sum + (∑ x_1, ∑ a ∈ range 44, cq a * softCoulomb (1 / √(w x_1 + cv a)) ‖x x_1 - pt cp a‖ - ∑ x, 1 / √(2 * Real.pi * w x))
 --> o : ∑ x_1, ∑ a ∈ range 44, cq a * softCoulomb (1 / √(w x_1 + cv a)) ‖x x_1 - pt cp a‖ - ∑ x, 1 / √(2 * Real.pi * w x) - JJ ≤ ∑ i, ∑ i_1 < i, 1 / ‖x i - x i_1‖
 --> ⊢ rep + 20 * ee - JJ ≤ ∑ x_1, ∑ j < x_1, 1 / ‖x x_1 - x j‖ - ∑ x_1, (List.map (fun n => n.1 / ‖x x_1 - n.2‖) nuclei).sum + rep + ∑ i, BB 6 (x i)
 linarith
end
end

-- Module U
def U.Facts : Prop :=
  (∀ «i» : ℕ, «i» < (17 : ℕ) → ((0 : ℝ) < (Numerics.«Wa» «i» «i»))) ∧
  (∀ «i» : ℕ, «i» < (3 : ℕ) → ((0 : ℝ) < (Numerics.«Wb» «i» «i»))) ∧
  (∀ «i» : ℕ, «i» < (85 : ℕ) → ((0 : ℝ) < (Numerics.«ga» «i»))) ∧
  True
section
open QM Numerics Finset
noncomputable def bas (i:ℕ) := gto (ga i) (pt gp i) (fun _=>0)
lemma upper (h:U.Facts) : quantity≤upp := by
 obtain ⟨ha,hb,hg,_⟩:=h
 --> ha : ∀ i < 17, 0 < Wa i i;  hb : ∀ i < 3, 0 < Wb i i;  hg : ∀ i < 85, 0 < ga i;  right✝ : True
 have t:∀i<85,Trial (bas i):=fun i hi=>by have:=hg i hi;unfold bas;/-> i : ℕ;  hi : i < 85;  this : 0 < ga i  ⊢ Trial (gto (ga i) (pt gp i) fun x => 0) -/ fun_prop (disch:=assumption)
 have pp {i j} (hi:i<85) (hj:j<85):=add_pos (hg i hi) (hg j hj)
 --> pp : ∀ {i j : ℕ}, i < 85 → j < 85 → 0 < ga i + ga j
 have s:∀i<85,∀j<85,∫y,bas i y*bas j y=gS i j:=fun i hi j hj=>by
  --> i : ℕ;  hi : i < 85;  j : ℕ;  hj : j < 85  ⊢ ∫ (y : Space), bas i y * bas j y = gS i j
  unfold bas;rw [gto_overlap (pp hi hj),Fin.prod_univ_three];/-> ⊢ qm_overlap (ga i) ((pt gp i).ofLp 0) 0 (ga j) ((pt gp j).ofLp 0) 0 * qm_overlap (ga i) ((pt gp i).ofLp 1) 0 (ga j) ((pt gp j).ofLp 1) 0 * qm_overlap (ga i) ((pt gp i).ofLp 2) 0 (ga j) ((pt gp j).ofLp 2) 0 = gS i j -/ rfl
 have a:=orbitals_of_gramSchmidt (U:=Ua) t gS (fun i=>gc (0+i)) Wa s (fun j _ i _=>by rw [Wa];simp only [gM,←sum_attach (range i)] <;> rfl) (fun i p=>by rw [Ua] <;> simp only [←sum_attach (range i)]) ha
 --> a : Orbitals 17 (combine 85 bas Ua)
 have b:=orbitals_of_gramSchmidt (U:=Ub) t gS (fun i=>gc (17+i)) Wb s (fun j _ i _=>by rw [Wb];simp only [gM,←sum_attach (range i)] <;> rfl) (fun i p=>by rw [Ub] <;> simp only [←sum_attach (range i)]) hb
 --> b : Orbitals 3 (combine 85 bas Ub)
 obtain ⟨x,y,z⟩:=occupy_spec (N:=20) a b rfl
 --> x : Trial (occupy 20 17 (combine 85 bas Ua) (combine 85 bas Ub))
 --> y : Pauli 17 (occupy 20 17 (combine 85 bas Ua) (combine 85 bas Ub))
 --> z : ∫ (x : Config 20), occupy 20 17 (combine 85 bas Ua) (combine 85 bas Ub) x ^ 2 = 1
 refine (regular_molecule 20 17 nuclei).groundEnergy_le ((smoothable_pauli 17).admits x y) (by rw [z];norm_num) (le_of_eq ?_)
 --> ⊢ (molecule 20 17 nuclei).energy (occupy 20 17 (combine 85 bas Ua) (combine 85 bas Ub)) = upp * ∫ (x : Config 20), occupy 20 17 (combine 85 bas Ua) (combine 85 bas Ub) x ^ 2
 rw [z,mul_one,←form_self,(elements_molecule 20 17 nuclei).density (P:=Da) (Q:=Db) t a b rfl (fun _ _=>rfl) (fun _ _=>rfl),rep_eq,upp]
 refine congrArg₂ (·+·) (congrArg (rep+·) ?_) (congrArg (fun x:ℝ=>x/2) ?_)
 --> ⊢ ∑ p ∈ range 85, ∑ q ∈ range 85, (Da p q + Db p q) * form₁ (fun y => -(List.map (fun n => n.1 / ‖y - n.2‖) nuclei).sum) (bas p) (bas q) = ∑ p ∈ range 85, ∑ q ∈ range 85, (Da p q + Db p q) * ((∑ k ∈ range 3, gT p q k) / 2 - ∑ a ∈ range 6, nZ a * gV p q a)
 all_goals refine sum_congr rfl fun i hi=>sum_congr rfl fun j hj=>?_
 --> i : ℕ;  hi : i ∈ range 85;  j : ℕ;  hj : j ∈ range 85
 --> ⊢ (Da i j + Db i j) * form₁ … (bas i) (bas j) = (Da i j + Db i j) * ((∑ k ∈ range 3, gT i j k) / 2 - ∑ a ∈ range 6, nZ a * gV i j a)
 all_goals rw [mem_range] at hi hj
 --> hi : i < 85;  hj : j < 85
 · congr 1
   --> ⊢ … = (∑ k ∈ range 3, gT i j k) / 2 - ∑ a ∈ range 6, nZ a * gV i j a
   have ti:=t i hi
   --> ti : Trial (bas i)
   have tj:=t j hj
   --> tj : Trial (bas j)
   simp only [nuc_eq,sum_nucleiOf]
   --> ⊢ form₁ (fun y => -∑ x ∈ range 6, nZ x / ‖y - !₂[nX x 0, nX x 1, nX x 2]‖) (bas i) (bas j) = …
   rw [form₁_eq (by fun_prop) ti tj,sub_eq_add_neg]
   --> ⊢ ∑ k, (∫ (x : Space), pd (unit k) (bas i) x * pd (unit k) (bas j) x) / 2 + ∫ (x : Space), (-∑ x_1 ∈ range 6, nZ x_1 / ‖x - !₂[nX x_1 0, nX x_1 1, nX x_1 2]‖) * (bas i x * bas j x) = (∑ k ∈ range 3, gT i j k) / 2 + -∑ a ∈ range 6, nZ a * gV i j a
   congr 1
   --> ⊢ ∑ k, (∫ (x : Space), pd (unit k) (bas i) x * pd (unit k) (bas j) x) / 2 = (∑ k ∈ range 3, gT i j k) / 2
   · simp [bas,gto_slopes (pp hi hj),Fin.sum_univ_three,Fin.prod_univ_three,sum_range_succ,prod_range_succ,gT,gO,pt];ring
   --> ⊢ … = -∑ a ∈ range 6, nZ a * gV i j a
   · simp only [neg_mul,integral_neg,sum_mul]
     --> ⊢ -∫ (a : Space), ∑ i_1 ∈ range 6, nZ i_1 / ‖a - !₂[nX i_1 0, nX i_1 1, nX i_1 2]‖ * (bas i a * bas j a) = -∑ a ∈ range 6, nZ a * gV i j a
     rw [integral_finsetSum _ (by intros;/-> a✝ : i✝ ∈ range 6  ⊢ Integrable (fun a => nZ i✝ / ‖a - !₂[nX i✝ 0, nX i✝ 1, nX i✝ 2]‖ * (bas i a * bas j a)) volume -/ fun_prop)]
     --> ⊢ -∑ i_1 ∈ range 6, ∫ (a : Space), … = -∑ a ∈ range 6, nZ a * gV i j a
     refine congrArg _ (sum_congr rfl fun c _=>?_)
     --> c : ℕ;  x✝ : c ∈ range 6
     --> ⊢ ∫ (a : Space), nZ c / ‖a - !₂[nX c 0, nX c 1, nX c 2]‖ * (bas i a * bas j a) = nZ c * gV i j c
     simp only [div_eq_mul_one_div (nZ c),mul_assoc,integral_const_mul,bas,gto_coulomb (pp hi hj)]
     --> ⊢ nZ c * (2 * Real.pi / (ga i + ga j) * hermiteSum (ga i) (pt gp i) (fun x => 0) (ga j) (pt gp j) (fun x => 0) fun t => hermiteCoulomb 0 (ga i + ga j) t (productCentre (ga i) (pt gp i) (ga j) (pt gp j) - !₂[nX c 0, nX c 1, nX c 2])) = nZ c * gV i j c
     simp only [hermiteSum,zero_add,sum_range_one,hermiteCoulomb_zero,pow_zero,one_mul];rfl
 --> hi : i < 85;  hj : j < 85
 --> ⊢ ∑ r ∈ range 85, ∑ s ∈ range 85, ((Da i j + Db i j) * (Da r s + Db r s) - Da i s * Da j r - Db i s * Db j r) * ∫ (y : Space) (z : Space), (bas i * bas j) y * (bas r * bas s) z / ‖y - z‖ = ∑ r ∈ range 85, ∑ s ∈ range 85, ((Da i j + Db i j) * (Da r s + Db r s) - Da i s * Da j r - Db i s * Db j r) * gG i j r s
 · refine sum_congr rfl fun k hk=>sum_congr rfl fun l hl=>?_
   --> k : ℕ;  hk : k ∈ range 85;  l : ℕ;  hl : l ∈ range 85
   --> ⊢ ((Da i j + Db i j) * (Da k l + Db k l) - Da i l * Da j k - Db i l * Db j k) * ∫ (y : Space) (z : Space), (bas i * bas j) y * (bas k * bas l) z / ‖y - z‖ = ((Da i j + Db i j) * (Da k l + Db k l) - Da i l * Da j k - Db i l * Db j k) * gG i j k l
   rw [mem_range] at hk hl
   --> hk : k < 85;  hl : l < 85
   have e:(![0,0,0]+![0,0,0]:Fin 3→ℕ)=![0,0,0]:=by decide
   simp only [Pi.mul_apply,bas,gto_repulsion (pp hi hj) (pp hk hl),hermiteSum,zero_add,sum_range_one,e,hermiteCoulomb_zero,Matrix.cons_val,pow_zero,one_mul];rfl
end

-- Module Main
def Main.Facts : Prop :=
  ((-(180.0917 : ℝ)) ≤ (Numerics.«low»)) ∧
  ((Numerics.«upp») < (-(121.4325 : ℝ))) ∧
  True
theorem Facts.L (h : _root_.Facts) : L.Facts :=
  ⟨h.1, h.2.1, h.2.2.1, h.2.2.2.1, trivial⟩
theorem Facts.U (h : _root_.Facts) : U.Facts :=
  ⟨h.2.2.2.2.1, h.2.2.2.2.2.1, h.2.2.2.2.2.2.1, trivial⟩
theorem Facts.Main (h : _root_.Facts) : Main.Facts :=
  ⟨h.2.2.2.2.2.2.2.1, h.2.2.2.2.2.2.2.2.1, trivial⟩
section
theorem main : Facts → Claim (-180.0917) ∧ ¬Claim (-121.4325) := fun h=>⟨h.Main.1.trans (lower h.L),not_le.2 ((upper h.U).trans_lt h.Main.2.1)⟩
end
```
